# MgB₂H₄: region charge: bounds proved in Lean

## Problem

I want rigorous lower and upper bounds on the population of a region in the ground state of the molecule MgB₂H₄ (SMILES [BH2][Mg][BH2]). That is the mean number of electrons closer to the hydrogen nucleus at (0, 1.904, 5.624) than to any other. The Hamiltonian is the nonrelativistic Coulomb one, with fixed point nuclei, whose positions the Lean file below gives in bohr. If the lowest level is degenerate, I want the least value over its real wave functions.

## Result

The exact value is between 0.0 and 6.50000000000000000001.

## The claim in Lean 4

```lean
import Mathlib

open MeasureTheory

abbrev Space := EuclideanSpace ℝ (Fin 3)

/-- `N` quantum particles: their masses, their potential energy, and a condition on their wave function. -/
structure Particles (N : ℕ) where
  mass : Fin N → ℝ
  potential : (Fin N → Space) → ℝ
  Allowed : ((Fin N → Space) → ℝ) → Prop

def Particles.IsState {N : ℕ} (S : Particles N) (ψ : (Fin N → Space) → ℝ) : Prop :=
  ContDiff ℝ (⊤ : ℕ∞) ψ ∧ HasCompactSupport ψ ∧ S.Allowed ψ ∧ ∫ x, ψ x ^ 2 = 1

noncomputable def kinetic {N : ℕ} (mass : Fin N → ℝ) (ψ : (Fin N → Space) → ℝ)
    (x : Fin N → Space) : ℝ :=
  ∑ i, ∑ k, fderiv ℝ ψ x (Pi.single i (EuclideanSpace.single k 1)) ^ 2 / (2 * mass i)

noncomputable def Particles.energy {N : ℕ} (S : Particles N) (ψ : (Fin N → Space) → ℝ) : ℝ :=
  ∫ x, (kinetic S.mass ψ x + S.potential x * ψ x ^ 2)

noncomputable def Particles.groundEnergy {N : ℕ} (S : Particles N) : ℝ :=
  sInf (S.energy '' {ψ | S.IsState ψ})

/-- The Pauli principle for electrons, of which the first `up` have spin up and the rest spin down. -/
def Pauli {N : ℕ} (up : ℕ) (ψ : (Fin N → Space) → ℝ) : Prop :=
  ∀ i j : Fin N, i ≠ j → (i.val < up ↔ j.val < up) → ∀ x, ψ (x ∘ Equiv.swap i j) = -ψ x

/-- The Coulomb energy of electrons at `x`, among nuclei given as (charge, position). -/
noncomputable def coulomb {N : ℕ} (nuclei : List (ℝ × Space)) (x : Fin N → Space) : ℝ :=
  ∑ i, ((∑ j ∈ Finset.Iio i, 1 / ‖x i - x j‖) - (nuclei.map fun n => n.1 / ‖x i - n.2‖).sum)

/-- The Coulomb repulsion of the nuclei, with each pair counted once. -/
noncomputable def nuclearRepulsion : List (ℝ × Space) → ℝ
  | [] => 0
  | n :: rest => (rest.map fun m => n.1 * m.1 / ‖n.2 - m.2‖).sum + nuclearRepulsion rest

/-- `N` electrons, `up` of them with spin up, among fixed nuclei. -/
noncomputable def molecule (N up : ℕ) (nuclei : List (ℝ × Space)) : Particles N where
  mass _ := 1
  potential x := coulomb nuclei x + nuclearRepulsion nuclei
  Allowed := Pauli up

/-- The same particles, with a further condition on their wave function. -/
def Particles.restrict {N : ℕ} (S : Particles N) (P : ((Fin N → Space) → ℝ) → Prop) : Particles N :=
  { S with Allowed := fun ψ => S.Allowed ψ ∧ P ψ }

/-- The same particles, with `V` added to their potential energy. -/
def Particles.perturb {N : ℕ} (S : Particles N) (V : (Fin N → Space) → ℝ) : Particles N :=
  { S with potential := fun x => S.potential x + V x }

/-- The energy levels, by the min-max principle. They are counted from 0, with multiplicity. -/
noncomputable def Particles.level {N : ℕ} (S : Particles N) (k : ℕ) : ℝ :=
  sInf {E | ∃ ψ : Fin (k + 1) → (Fin N → Space) → ℝ, ∀ c : Fin (k + 1) → ℝ, ∑ a, c a ^ 2 = 1 →
    S.IsState (∑ a, c a • ψ a) ∧ S.energy (∑ a, c a • ψ a) ≤ E}

noncomputable def mean {N : ℕ} (f ψ : (Fin N → Space) → ℝ) : ℝ :=
  ∫ x, f x * ψ x ^ 2

/-- The value of `A` in the ground state, or its least value if there are several: the lower limit of
`A ψ` as the energy of `ψ` tends to the lowest. -/
noncomputable def Particles.groundValue {N : ℕ} (S : Particles N) (A : ((Fin N → Space) → ℝ) → ℝ) : ℝ :=
  sSup {a | ∃ ε > 0, ∀ ψ, S.IsState ψ → S.energy ψ ≤ S.groundEnergy + ε → a ≤ A ψ}

/-- The number of electrons in `region`. -/
noncomputable def electronsIn {N : ℕ} (region : Set Space) (x : Fin N → Space) : ℝ :=
  ∑ i, region.indicator (fun _ => 1) (x i)

/-- The points that are at least as close to `p` as to every nucleus. -/
def voronoi (nuclei : List (ℝ × Space)) (p : Space) : Set Space :=
  {y | ∀ n ∈ nuclei, ‖y - p‖ ≤ ‖y - n.2‖}

noncomputable def nuclei : List (ℝ × Space) :=
  [(5, !₂[0, 0, 4.36]), (12, !₂[0, 0, 0]), (5, !₂[0, 0, -4.36]),
   (1, !₂[0, 1.904, 5.624]), (1, !₂[0, -1.904, 5.624]), (1, !₂[0, 1.904, -5.624]),
   (1, !₂[0, -1.904, -5.624])]

def region : Set Space :=
  voronoi nuclei !₂[0, 1.904, 5.624]

noncomputable def quantity : ℝ :=
  (molecule 26 13 nuclei).groundValue (mean (electronsIn region))

def Claim (bound : ℝ) : Prop :=
  bound ≤ quantity
```

No numerical facts are assumed, so `Facts` below is just `True`.

## Proof

Comments that start with `-->` or `/->` are Lean's own output: what is new in the first goal and its hypotheses before the next tactic, apart from very long entries. In them, … is a subterm that hasn't changed since that goal or hypothesis was last shown.

```lean
noncomputable section
abbrev X := Fin 26 → Space
abbrev M := molecule 26 13 nuclei
def r (k : Fin 3) : Space ≃ₗᵢ[ℝ] Space :=
  LinearIsometryEquiv.piLpCongrRight 2 fun j => if j=k then LinearIsometryEquiv.neg ℝ else LinearIsometryEquiv.refl ℝ ℝ
lemma ra (k j) (x : Space) : r k x j = if j=k then -x j else x j := by
  by_cases h : j=k <;> simp [r,h]
lemma rr (k x) : r k (r k x)=x := by
  ext j; by_cases h : j=k <;> simp [ra,h]
def R (k : Fin 3) : X ≃L[ℝ] X := ContinuousLinearEquiv.piCongrRight fun _ => (r k).toContinuousLinearEquiv
lemma Ra (k x i) : R k x i = r k (x i) := rfl
lemma RR (k x) : R k (R k x)=x := funext fun i => rr k (x i)
lemma ir (k) (f : X → ℝ) : ∫ x, f (R k x) = ∫ x, f x := …  -- left out, as it's much like another proof
lemma st (k) {p} (h : M.IsState p) : M.IsState (p ∘ R k) := …  -- left out, as it's much like another proof
lemma po (k) (h : k=1 ∨ k=2) (x) : M.potential (R k x)=M.potential x := …  -- left out, as it's proved elsewhere
lemma ki (k m p x) : kinetic m (p ∘ R k) x = kinetic m p (R k x) := …  -- left out, as it's proved elsewhere
lemma en (k) (h : k=1 ∨ k=2) (p) : M.energy (p ∘ R k)=M.energy p := by
  refine Eq.trans ?_ (ir k _)
  simp only [Particles.energy,ki,po k h,Function.comp_apply]
lemma me (k f p) : mean f (p ∘ R k)=mean (f ∘ R k) p := by
  refine Eq.trans ?_ (ir k _)
  --> ⊢ mean f (p ∘ ⇑(R k)) = ∫ (x : X), (f ∘ ⇑(R k)) ((R k) x) * p ((R k) x) ^ 2
  simp only [mean,Function.comp_apply,RR]
abbrev F : X → ℝ := electronsIn region
lemma f0 (x) : 0≤F x := Finset.sum_nonneg fun _ _ => Set.indicator_nonneg (by simp) _
lemma fb (x) : ‖F x‖≤26 := by
  rw [Real.norm_of_nonneg (f0 x)]
  --> ⊢ F x ≤ 26
  refine (Finset.sum_le_sum (g:=fun _ => (1:ℝ)) fun i _ => ?_).trans (by simp)
  --> i : Fin 26;  x✝ : i ∈ Finset.univ  ⊢ region.indicator (fun x => 1) (x i) ≤ 1
  by_cases h : x i ∈ region <;> simp [h]
lemma fm : Measurable F := by
  have h : IsClosed region := by
    simp only [region,voronoi,Set.setOf_forall]
    --> ⊢ IsClosed (⋂ i ∈ nuclei, {x | ‖x - !₂[0, 1.904, 5.624]‖ ≤ ‖x - i.2‖})
    exact isClosed_iInter fun _ => isClosed_iInter fun _ => isClosed_le (by fun_prop) (by fun_prop)
  exact Finset.measurable_sum _ fun i _ => (measurable_const.indicator h.measurableSet).comp (measurable_pi_apply i)
lemma qu {y} (h : y ∈ region) : 0≤y 1 ∧ 0≤y 2 := …  -- left out, as it's much like another proof
lemma nz (i k) : ∀ᵐ x : X, x i k ≠ 0 := by
  let l : X →ₗ[ℝ] ℝ := ⟨⟨fun x => x i k,fun _ _ => rfl⟩,fun _ _ => rfl⟩
  refine measure_eq_zero_iff_ae_notMem.1 (Measure.addHaar_submodule volume l.ker fun h => ?_)
  have a : (fun _ => WithLp.toLp 2 fun _ => 1) ∈ l.ker := by rw [h]; trivial
  exact one_ne_zero (α:=ℝ) a
lemma four : ∀ᵐ x : X, F x+F (R 1 x)+F (R 2 x)+F (R 2 (R 1 x))≤26 := …  -- left out, as it's proved elsewhere
lemma tot {p} (h : M.IsState p) : mean F p+mean (F ∘ R 1) p+mean (F ∘ R 2) p+mean ((F ∘ R 2) ∘ R 1) p≤26 := by
  have i : Integrable fun x => p x^2 := integrable_of_integral_eq_one h.2.2.2
  have j (g : X → X) (c : Continuous g) : Integrable fun x => F (g x)*p x^2 :=
    i.bdd_mul (fm.comp c.measurable).aestronglyMeasurable (ae_of_all _ fun _ => fb _)
  have a := j _ continuous_id
  --> a : Integrable (fun x => F (id x) * p x ^ 2) volume
  have b := j (R 1) (R 1).continuous
  --> b : Integrable (fun x => F ((R 1) x) * p x ^ 2) volume
  have c := j (R 2) (R 2).continuous
  --> c : Integrable (fun x => F ((R 2) x) * p x ^ 2) volume
  have d := j (R 2 ∘ R 1) (by fun_prop)
  --> d : Integrable (fun x => F ((⇑(R 2) ∘ ⇑(R 1)) x) * p x ^ 2) volume
  have t := integral_mono_ae (((a.add b).add c).add d) (i.const_mul 26) (by
    --> ⊢ ((((fun x => F (id x) * p x ^ 2) + fun x => F ((R 1) x) * p x ^ 2) + fun x => F ((R 2) x) * p x ^ 2) + fun x => F ((⇑(R 2) ∘ ⇑(R 1)) x) * p x ^ 2) ≤ᵐ[volume] fun x => 26 * p x ^ 2
    filter_upwards [four] with x e
    --> x : X;  e : F x + F ((R 1) x) + F ((R 2) x) + F ((R 2) ((R 1) x)) ≤ 26  ⊢ … x ≤ 26 * p x ^ 2
    simp only [Pi.add_apply,← add_mul]
    --> ⊢ (F (id x) + F ((R 1) x) + F ((R 2) x) + F ((⇑(R 2) ∘ ⇑(R 1)) x)) * p x ^ 2 ≤ 26 * p x ^ 2
    exact mul_le_mul_of_nonneg_right e (sq_nonneg _))
  --> t : ∫ (x : X), ((((fun x => F (id x) * p x ^ 2) + fun x => F ((R 1) x) * p x ^ 2) + fun x => F ((R 2) x) * p x ^ 2) + fun x => F ((⇑(R 2) ∘ ⇑(R 1)) x) * p x ^ 2) x ≤ ∫ (x : X), 26 * p x ^ 2
  rw [integral_add' ((a.add b).add c) d,integral_add' (a.add b) c,integral_add' a b,integral_const_mul,h.2.2.2,mul_one] at t
  --> t : (((∫ (a : X), F (id a) * p a ^ 2) + ∫ (a : X), F ((R 1) a) * p a ^ 2) + ∫ (a : X), F ((R 2) a) * p a ^ 2) + ∫ (a : X), F ((⇑(R 2) ∘ ⇑(R 1)) a) * p a ^ 2 ≤ 26
  exact t
def A := {a | ∃ ε > 0, ∀ p, M.IsState p → M.energy p ≤ M.groundEnergy+ε → a≤ mean F p}
lemma both : 0≤ sSup A ∧ sSup A≤6.5 := by
  by_cases h : ∃ p, M.IsState p
  --> h : ∃ p, M.IsState p
  · have z : 0∈A := ⟨1,one_pos,fun p _ _ => integral_nonneg fun x => mul_nonneg (f0 x) (sq_nonneg _)⟩
    have u : ∀ a∈A, a≤6.5 := by
      rintro a ⟨e,e0,H⟩
      --> a e : ℝ;  e0 : e > 0
      --> H : ∀ (p : (Fin 26 → Space) → ℝ), M.IsState p → M.energy p ≤ M.groundEnergy + e → a ≤ mean F p
      obtain ⟨_,⟨p,s,rfl⟩,l⟩ := Real.lt_sInf_add_pos (Set.Nonempty.image M.energy (s:={p | M.IsState p}) h) e0
      --> p : (Fin 26 → Space) → ℝ;  s : p ∈ {p | M.IsState p}
      --> l : M.energy p < sInf (M.energy '' {p | M.IsState p}) + e
      have e1 := en 1 (.inl rfl)
      --> e1 : ∀ (p : X → ℝ), M.energy (p ∘ ⇑(R 1)) = M.energy p
      have e2 := en 2 (.inr rfl)
      --> e2 : ∀ (p : X → ℝ), M.energy (p ∘ ⇑(R 2)) = M.energy p
      have a := H p s l.le
      --> H : ∀ (p : (Fin 26 → Space) → ℝ), M.IsState p → M.energy p ≤ M.groundEnergy + e → a✝ ≤ mean F p
      --> a : a✝ ≤ mean F p  ⊢ a✝ ≤ 6.5
      have b := H _ (st 1 s) (by rw [e1]; /-> ⊢ M.energy p ≤ M.groundEnergy + e -/ exact l.le)
      --> b : a✝ ≤ mean F (p ∘ ⇑(R 1))
      have c := H _ (st 2 s) (by rw [e2]; exact l.le)
      --> c : a✝ ≤ mean F (p ∘ ⇑(R 2))
      have d := H _ (st 2 (st 1 s)) (by rw [e2,e1]; exact l.le)
      --> d : a✝ ≤ mean F ((p ∘ ⇑(R 1)) ∘ ⇑(R 2))
      rw [me] at b c d
      --> b : a✝ ≤ mean (F ∘ ⇑(R 1)) p;  c : a✝ ≤ mean (F ∘ ⇑(R 2)) p;  d : a✝ ≤ mean (F ∘ ⇑(R 2)) (p ∘ ⇑(R 1))
      rw [me] at d
      --> d : a✝ ≤ mean ((F ∘ ⇑(R 2)) ∘ ⇑(R 1)) p
      linarith [tot s]
    exact ⟨le_csSup ⟨_,u⟩ z,csSup_le ⟨_,z⟩ u⟩
  --> h : ¬∃ p, M.IsState p
  · have u : A=Set.univ := Set.eq_univ_of_forall fun a => ⟨1,one_pos,fun p s => (h ⟨p,s⟩).elim⟩
    rw [u,Real.sSup_univ]; /-> ⊢ 0 ≤ 0 ∧ 0 ≤ 6.5 -/ norm_num
end
theorem main : Facts → Claim (0.0) ∧ ¬Claim (6.50000000000000000001) :=
  fun _ => ⟨le_trans (by norm_num) both.1,fun h => absurd (le_trans h both.2) (by norm_num)⟩
```
